# Be₂Li₃H₂: electron repulsion: bounds proved in Lean

## Problem

I want rigorous lower and upper bounds on the electrons' repulsion energy in the ground state of the cluster Be₂Li₃H₂. That is the mean of 1/rᵢⱼ summed over the pairs of electrons, in hartree. The Hamiltonian is the nonrelativistic Coulomb one, with fixed point nuclei, whose positions the Lean file below gives in bohr. If the lowest level is degenerate, I want the least value over its real wave functions.

## Result

The exact value is between 0 and 81.1037.

## The claim in Lean 4

```lean
import Mathlib

open MeasureTheory

abbrev Space := EuclideanSpace ℝ (Fin 3)

/-- `N` quantum particles: their masses, their potential energy, and a condition on their wave function. -/
structure Particles (N : ℕ) where
  mass : Fin N → ℝ
  potential : (Fin N → Space) → ℝ
  Allowed : ((Fin N → Space) → ℝ) → Prop

def Particles.IsState {N : ℕ} (S : Particles N) (ψ : (Fin N → Space) → ℝ) : Prop :=
  ContDiff ℝ (⊤ : ℕ∞) ψ ∧ HasCompactSupport ψ ∧ S.Allowed ψ ∧ ∫ x, ψ x ^ 2 = 1

noncomputable def kinetic {N : ℕ} (mass : Fin N → ℝ) (ψ : (Fin N → Space) → ℝ)
    (x : Fin N → Space) : ℝ :=
  ∑ i, ∑ k, fderiv ℝ ψ x (Pi.single i (EuclideanSpace.single k 1)) ^ 2 / (2 * mass i)

noncomputable def Particles.energy {N : ℕ} (S : Particles N) (ψ : (Fin N → Space) → ℝ) : ℝ :=
  ∫ x, (kinetic S.mass ψ x + S.potential x * ψ x ^ 2)

noncomputable def Particles.groundEnergy {N : ℕ} (S : Particles N) : ℝ :=
  sInf (S.energy '' {ψ | S.IsState ψ})

/-- The Pauli principle for electrons, of which the first `up` have spin up and the rest spin down. -/
def Pauli {N : ℕ} (up : ℕ) (ψ : (Fin N → Space) → ℝ) : Prop :=
  ∀ i j : Fin N, i ≠ j → (i.val < up ↔ j.val < up) → ∀ x, ψ (x ∘ Equiv.swap i j) = -ψ x

/-- The Coulomb energy of electrons at `x`, among nuclei given as (charge, position). -/
noncomputable def coulomb {N : ℕ} (nuclei : List (ℝ × Space)) (x : Fin N → Space) : ℝ :=
  ∑ i, ((∑ j ∈ Finset.Iio i, 1 / ‖x i - x j‖) - (nuclei.map fun n => n.1 / ‖x i - n.2‖).sum)

/-- The Coulomb repulsion of the nuclei, with each pair counted once. -/
noncomputable def nuclearRepulsion : List (ℝ × Space) → ℝ
  | [] => 0
  | n :: rest => (rest.map fun m => n.1 * m.1 / ‖n.2 - m.2‖).sum + nuclearRepulsion rest

/-- `N` electrons, `up` of them with spin up, among fixed nuclei. -/
noncomputable def molecule (N up : ℕ) (nuclei : List (ℝ × Space)) : Particles N where
  mass _ := 1
  potential x := coulomb nuclei x + nuclearRepulsion nuclei
  Allowed := Pauli up

/-- The same particles, with a further condition on their wave function. -/
def Particles.restrict {N : ℕ} (S : Particles N) (P : ((Fin N → Space) → ℝ) → Prop) : Particles N :=
  { S with Allowed := fun ψ => S.Allowed ψ ∧ P ψ }

/-- The same particles, with `V` added to their potential energy. -/
def Particles.perturb {N : ℕ} (S : Particles N) (V : (Fin N → Space) → ℝ) : Particles N :=
  { S with potential := fun x => S.potential x + V x }

/-- The energy levels, by the min-max principle. They are counted from 0, with multiplicity. -/
noncomputable def Particles.level {N : ℕ} (S : Particles N) (k : ℕ) : ℝ :=
  sInf {E | ∃ ψ : Fin (k + 1) → (Fin N → Space) → ℝ, ∀ c : Fin (k + 1) → ℝ, ∑ a, c a ^ 2 = 1 →
    S.IsState (∑ a, c a • ψ a) ∧ S.energy (∑ a, c a • ψ a) ≤ E}

noncomputable def mean {N : ℕ} (f ψ : (Fin N → Space) → ℝ) : ℝ :=
  ∫ x, f x * ψ x ^ 2

/-- The value of `A` in the ground state, or its least value if there are several: the lower limit of
`A ψ` as the energy of `ψ` tends to the lowest. -/
noncomputable def Particles.groundValue {N : ℕ} (S : Particles N) (A : ((Fin N → Space) → ℝ) → ℝ) : ℝ :=
  sSup {a | ∃ ε > 0, ∀ ψ, S.IsState ψ → S.energy ψ ≤ S.groundEnergy + ε → a ≤ A ψ}

/-- The sum of `g` of the distance over the pairs of electrons, with each pair counted once. -/
noncomputable def pairSum {N : ℕ} (g : ℝ → ℝ) (x : Fin N → Space) : ℝ :=
  ∑ i, ∑ j ∈ Finset.Iio i, g ‖x i - x j‖

noncomputable def nuclei : List (ℝ × Space) :=
  [(4, !₂[-1.761, -1.282, -1.934]), (4, !₂[-1.761, -1.282, 1.934]), (3, !₂[2.909, 0.175, 2.345]),
   (3, !₂[-2.876, 2.616, 0]), (3, !₂[2.909, 0.175, -2.345]), (1, !₂[0.135, 1.107, 0]),
   (1, !₂[5.128, 0.256, 0])]

noncomputable def quantity : ℝ :=
  (molecule 19 10 nuclei).groundValue (mean (pairSum fun r => 1 / r))

def Claim (bound : ℝ) : Prop :=
  bound ≤ quantity
```

## Numerical facts

These assertions were checked in ball arithmetic. The proof assumes them, as the proposition `Facts` about exact real numbers, with their definitions in the namespace `Numerics`. A body of `...` stands for an array in the certificate.

```python
# Left out here: 95 repetitive lines, which define qm_oscillator, qm_gauss_derivative, qm_gauss_coefficient, qm_boys_down, qm_hermite_coulomb, qm_expansion, qm_product, qm_overlap, qm_slopes, qm_triple, qm_exp_moment, qm_exp_tail and more.

@table(16)
def ZZ(j: Nat) -> Real:
    return real(4) if j == 0 else real(4) if j == 1 else real(3) if j == 2 else real(3) if j == 3 else real(3) if j == 4 else real(1) if j == 5 else real(1) if j == 6 else real(0)
@table(16,3)
def XX(j: Nat, k: Nat) -> Real:
    return (real(-1.761) if k == 0 else real(-1.282) if k == 1 else real(-1.934)) if j == 0 else (real(-1.761) if k == 0 else real(-1.282) if k == 1 else real(1.934)) if j == 1 else (real(2.909) if k == 0 else real(0.175) if k == 1 else real(2.345)) if j == 2 else (real(-2.876) if k == 0 else real(2.616) if k == 1 else real(0)) if j == 3 else (real(2.909) if k == 0 else real(0.175) if k == 1 else real(-2.345)) if j == 4 else (real(0.135) if k == 0 else real(1.107) if k == 1 else real(0)) if j == 5 else (real(5.128) if k == 0 else real(0.256) if k == 1 else real(0)) if j == 6 else xx(j,k)
@table(16)
def cc(j: Nat) -> Real:
    return tt(0,j)
@table(16)
def aa(j: Nat) -> Real:
    return tt(1,j)
@table(16)
def zz(j: Nat) -> Real:
    return tt(2,j)
@table(16)
def pp(j: Nat) -> Real:
    return cc(j)*zz(j) if j<7 else 0
@table(16)
def qq(j: Nat) -> Real:
    return cc(j)*(-3/2*aa(j)-zz(j)**2/(real(8) if j<5 else real(2)) if j<7 else aa(j))
@table(16)
def ss(j: Nat) -> Real:
    return cc(j)*aa(j)**2/2 if j<7 else 0
@table(16)
def kk(j: Nat) -> Real:
    return cc(j)*(3*zz(j)**5/(8*pi) if j<5 else 0 if j<7 else aa(j)*sqrt(sqrt(aa(j)/pi))**6)
@table(16)
def nn(j: Nat) -> Real:
    return pi*(1/zz(j)**3-3*aa(j)/zz(j)**5+45/4*aa(j)**2/zz(j)**7) if j<5 else sqrt(pi/(2*aa(j)))**3
assert all(0<cc(j) and 0<aa(j) and 0<zz(j) and 0<=pp(j) and 0<=ss(j) and 0<=kk(j) and 0<=ZZ(j) for j in range(16))

def lowf(j: Nat, l: Real, h: Real, v: Real, w: Real) -> Real:
    return (pp(j)*v-ZZ(j))/(h if 0<=pp(j)*v-ZZ(j) else l)+min(qq(j)*v,qq(j)*w)+ss(j)*v*l**2
def dis(j: Nat, x: Real, y: Real, z: Real) -> Real:
    return sqrt((x-XX(j,0))**2+(y-XX(j,1))**2+(z-XX(j,2))**2)
def leaf(x: Real, y: Real, z: Real, h: Real) -> Nat:
    @table(16)
    def d(j: Nat) -> Real:
        return dis(j,x,y,z)
    @table(16)
    def l(j: Nat) -> Real:
        return max(0,d(j)-1.733*h)
    @table(16)
    def u(j: Nat) -> Real:
        return d(j)+1.733*h
    @table(16)
    def v(j: Nat) -> Real:
        return exp(-aa(j)*u(j)**2)
    @table(16)
    def w(j: Nat) -> Real:
        return exp(-aa(j)*l(j)**2)
    return 0 if sum(cc(j)*w(j) for j in range(16))<=1 and sum((0 if 0<=pp(j)*v(j)-ZZ(j) or 0<l(j) else 1) for j in range(16))==0 and -6.48<=sum(lowf(j,l(j),u(j),v(j),w(j)) for j in range(16)) else 1
def tree(n: Nat, x: Real, y: Real, z: Real, h: Real) -> Nat:
    return 1 if n==0 else 0 if leaf(x,y,z,h)==0 else tree(n-1,x-h/2,y-h/2,z-h/2,h/2)+tree(n-1,x-h/2,y-h/2,z+h/2,h/2)+tree(n-1,x-h/2,y+h/2,z-h/2,h/2)+tree(n-1,x-h/2,y+h/2,z+h/2,h/2)+tree(n-1,x+h/2,y-h/2,z-h/2,h/2)+tree(n-1,x+h/2,y-h/2,z+h/2,h/2)+tree(n-1,x+h/2,y+h/2,z-h/2,h/2)+tree(n-1,x+h/2,y+h/2,z+h/2,h/2)
assert sum(cc(j)*exp(-aa(j)*400) for j in range(16))<=1 and -6.48<=sum(-ZZ(j)/20-abs(qq(j))*exp(-aa(j)*400) for j in range(16))
assert all(dis(j,-1.7,-1.1,0)<=12 for j in range(16))
assert all(tree(16,-1.7+32*real(i%2)-16,-1.1+32*real(i//2%2)-16,32*real(i//4)-16,16)==0 for i in range(8))

def bs(i: Nat, j: Nat) -> Real: ...
def cf(s: Nat, i: Nat, j: Nat) -> Real: ...
@table(62,62)
def ov(p: Nat, q: Nat) -> Real:
    return qm_overlap(bs(p,0),bs(p,1),0,bs(q,0),bs(q,1),0)*qm_overlap(bs(p,0),bs(p,2),0,bs(q,0),bs(q,2),0)*qm_overlap(bs(p,0),bs(p,3),0,bs(q,0),bs(q,3),0)
@table(62,62)
def ke(p: Nat, q: Nat) -> Real:
    return qm_slopes(bs(p,0),bs(p,1),0,bs(q,0),bs(q,1),0)*qm_overlap(bs(p,0),bs(p,2),0,bs(q,0),bs(q,2),0)*qm_overlap(bs(p,0),bs(p,3),0,bs(q,0),bs(q,3),0)+qm_overlap(bs(p,0),bs(p,1),0,bs(q,0),bs(q,1),0)*qm_slopes(bs(p,0),bs(p,2),0,bs(q,0),bs(q,2),0)*qm_overlap(bs(p,0),bs(p,3),0,bs(q,0),bs(q,3),0)+qm_overlap(bs(p,0),bs(p,1),0,bs(q,0),bs(q,1),0)*qm_overlap(bs(p,0),bs(p,2),0,bs(q,0),bs(q,2),0)*qm_slopes(bs(p,0),bs(p,3),0,bs(q,0),bs(q,3),0)
@table(62,62)
def pe(p: Nat, q: Nat) -> Real:
    return qm_product(bs(p,0),bs(p,1),0,bs(q,0),bs(q,1),0,0)*qm_product(bs(p,0),bs(p,2),0,bs(q,0),bs(q,2),0,0)*qm_product(bs(p,0),bs(p,3),0,bs(q,0),bs(q,3),0,0)
@table(62,62)
def ex(p: Nat, q: Nat) -> Real:
    return bs(p,0)+bs(q,0)
@table(62,62,3)
def pc(p: Nat, q: Nat, k: Nat) -> Real:
    return (bs(p,0)*bs(p,k+1)+bs(q,0)*bs(q,k+1))/ex(p,q)
def att(p: Nat, q: Nat, j: Nat) -> Real:
    return 2*pi/ex(p,q)*(pe(p,q)*boys(0,ex(p,q)*((pc(p,q,0)-XX(j,0))**2+(pc(p,q,1)-XX(j,1))**2+(pc(p,q,2)-XX(j,2))**2)))
def eri(p: Nat, q: Nat, r: Nat, s: Nat) -> Real:
    return 2*pi**2*sqrt(pi/(ex(p,q)+ex(r,s)))/(ex(p,q)*ex(r,s))*(pe(p,q)*pe(r,s)*boys(0,ex(p,q)*ex(r,s)/(ex(p,q)+ex(r,s))*((pc(p,q,0)-pc(r,s,0))**2+(pc(p,q,1)-pc(r,s,1))**2+(pc(p,q,2)-pc(r,s,2))**2)))
@table(62,62)
def hh(p: Nat, q: Nat) -> Real:
    return ke(p,q)/2-sum(ZZ(j)*att(p,q,j) for j in range(7))
assert all(0<bs(p,0) for p in range(62))
@table(10,10)
def W0(i: Nat, j: Nat) -> Real:
    return sum(cf(0,j,p)*sum(ov(p,q)*cf(0,i,q) for q in range(62)) for p in range(62))-sum(W0(k,j)*W0(k,i)/W0(k,k) for k in range(i))
@table(10,62)
def U0(i: Nat, p: Nat) -> Real:
    return (cf(0,i,p)-sum(W0(k,i)/sqrt(W0(k,k))*U0(k,p) for k in range(i)))/sqrt(W0(i,i))
@table(62,62)
def P0(p: Nat, q: Nat) -> Real:
    return sum(U0(i,p)*U0(i,q) for i in range(10))
assert all(0<W0(i,i) for i in range(10))
@table(10,10)
def W1(i: Nat, j: Nat) -> Real:
    return sum(cf(1,j,p)*sum(ov(p,q)*cf(1,i,q) for q in range(62)) for p in range(62))-sum(W1(k,j)*W1(k,i)/W1(k,k) for k in range(i))
@table(10,62)
def U1(i: Nat, p: Nat) -> Real:
    return (cf(1,i,p)-sum(W1(k,i)/sqrt(W1(k,k))*U1(k,p) for k in range(i)))/sqrt(W1(i,i))
@table(62,62)
def P1(p: Nat, q: Nat) -> Real:
    return sum(U1(i,p)*U1(i,q) for i in range(9))
assert all(0<W1(i,i) for i in range(9))
assert show(sum((P0(p,q)+P1(p,q))*hh(p,q) for p in range(62) for q in range(62))+sum(((P0(p,q)+P1(p,q))*(P0(r,s)+P1(r,s))-P0(p,s)*P0(q,r)-P1(p,s)*P1(q,r))*eri(p,q,r,s) for p in range(62) for q in range(62) for r in range(62) for s in range(62))/2)< -83.443

assert sum(kk(j)*nn(j) for j in range(16))<=20.7133
```

The certificate's arrays, by value or by size: tt: 3 × 16; xx: 16 × 3; bs: 62 × 4; cf: 2 × 10 × 62.

The calls to `show` printed:

```text
[-83.44334020059383342220049 +/- 3.61e-25]
```

## Proof

Comments that start with `-->` or `/->` are Lean's own output: what is new in the first goal and its hypotheses before the next tactic, apart from very long entries. In them, … is a subterm that hasn't changed since that goal or hypothesis was last shown.

```lean
-- Left out here: 1472 repetitive declarations (Config, unit, unitOf, …, Facts).
section
open QM Numerics Finset Real
noncomputable section

def cen (j:ℕ):Space := !₂[XX j 0,XX j 1,XX j 2]
lemma nsq (x:Space): ‖x‖^2=x 0^2+x 1^2+x 2^2 := by
  simp [EuclideanSpace.norm_sq_eq,Fin.sum_univ_three]
lemma esq (a r:ℝ): exp (-a*r)=exp (-(a/2)*r)^2 := by
  rw [sq,←exp_add];congr 1;/-> ⊢ -a * r = -(a / 2) * r + -(a / 2) * r -/ ring
lemma loc (a z e:ℝ) (ha:0<a) (c:Space) {u:Space→ℝ} (hu:Test u):
  form₁ (fun x=> -z/‖x-c‖) (fun x=>exp (-(a/2)*‖x-c‖^2)*u x) (fun x=>exp (-(a/2)*‖x-c‖^2)*u x)
  +e*(∫ x,(exp (-(a/2)*‖x-c‖^2)*u x)^2)+(∫ x,exp (-a*‖x-c‖^2)*(z/‖x-c‖+(-3/2*a-e)+a^2/2*‖x-c‖^2)*u x^2)=(∫ x,exp (-a*‖x-c‖^2)*gradSq u x)/2 := by
  have d (k): pd (unit k) (fun x:Space=>exp (-(a/2)*‖x-c‖^2))=fun x=>exp (-(a/2)*‖x-c‖^2)*(-a*(x k-c k)) := by
    funext x
    --> x : Space  ⊢ pd (unit k) (fun x => rexp (-(a / 2) * ‖x - c‖ ^ 2)) x = …
    have : DifferentiableAt ℝ (fun x:Space=>‖x-c‖^2) x := (differentiableAt_id.sub_const c).norm_sq ℝ
    rw [pd_exp (this.const_mul _),pd_mul (by fun_prop) this,pd_norm_sq,pd_const];/-> ⊢ rexp (-(a / 2) * ‖x - c‖ ^ 2) * (0 * ‖x - c‖ ^ 2 + -(a / 2) * (2 * (x.ofLp k - c.ofLp k))) = … -/ ring
  have sm:ContDiff ℝ (⊤:ℕ∞) (fun x:Space=>exp (-(a/2)*‖x-c‖^2)) := (contDiff_const.mul ((contDiff_id.sub contDiff_const).norm_sq ℝ)).exp
  have d2 (k x):pd (unit k) (fun x:Space=>exp (-(a/2)*‖x-c‖^2)*(-a*(x k-c k))) x=exp (-(a/2)*‖x-c‖^2)*(a^2*(x k-c k)^2-a) := by
    rw [pd_mul (sm.differentiable (by simp) x) (by fun_prop),d]
    --> ⊢ … x * (-a * (x.ofLp k - c.ofLp k)) + rexp (-(a / 2) * ‖x - c‖ ^ 2) * pd (unit k) (fun x => -a * (x.ofLp k - c.ofLp k)) x = …
    simp (disch:=fun_prop) only [pd_const_mul,pd_sub,pd_const,pd_coord,if_true];/-> ⊢ … * (-a * (x.ofLp k - c.ofLp k)) + rexp (-(a / 2) * ‖x - c‖ ^ 2) * (-a * (1 - 0)) = … -/ ring
  rw [form₁_self (by fun_prop) (hu.smooth_mul sm).trial]
  --> ⊢ (((∫ (x : Space), gradSq … x) / 2 + ∫ (x : Space), -z / ‖x - c‖ * …) + e * ∫ (x : Space), (rexp (-(a / 2) * ‖x - c‖ ^ 2) * u x) ^ 2) + … = …
  unfold gradSq
  --> ⊢ (((∫ (x : Space), ∑ k, pd (unit k) … x ^ 2) / 2 + …) + …) + … = (∫ (x : Space), rexp (-a * ‖x - c‖ ^ 2) * ∑ k, pd (unit k) u x ^ 2) / 2
  have t:=hu.smooth_mul sm
  --> t : Test fun x => rexp (-(a / 2) * ‖x - c‖ ^ 2) * u x
  have ii (f:Space→ℝ) (h:Test f) (k):Integrable fun x=>pd (unit k) f x^2 := by fun_prop
  rw [integral_finsetSum _ fun k _=>ii _ t k]
  --> ⊢ (((∑ i, ∫ (a_1 : Space), pd (unit i) … a_1 ^ 2) / 2 + …) + …) + … = …
  simp only [integral_pd_mul_sq sm hu,d,d2,Fin.sum_univ_three,esq a]
  have tr:Trial (fun x:Space=>exp (-(a/2)*‖x-c‖^2)) := by fun_prop (disch:=positivity)
  obtain ⟨g,hg⟩:∃g:Space→ℝ,∀x,exp (-(a/2)*‖x-c‖^2)=g x := ⟨_,fun _=>rfl⟩
  simp only [hg] at tr ⊢
  --> tr : Trial fun x => g x  ⊢ (long)
  simp (disch:=fun_prop) only [←integral_const_mul,←integral_div,←integral_sub,←integral_add]
  congr 1;funext x;simp only [nsq,PiLp.sub_apply];ring
def ff (j:ℕ) (x:Space):ℝ := if j<5 then exp (-zz j*‖x-cen j‖)*exp (-(aa j/2)*‖x-cen j‖^2) else exp (-aa j*‖x-cen j‖^2)
def FF (j:ℕ) (r:ℝ):ℝ := exp (-aa j*r^2)*(pp j/r+qq j+ss j*r^2)
lemma term (j) (hc:0<cc j) (ha:0<aa j) (hz:0<zz j) {u:Space→ℝ} (hu:Test u):
  (∫ x,FF j ‖x-cen j‖*u x^2) ≤ cc j*(∫ x,exp (-aa j*‖x-cen j‖^2)*gradSq u x)/2+kk j*(∫ x,ff j x*u x)^2 := by
  have t:Test fun x=>exp (-(aa j/2)*‖x-cen j‖^2)*u x := hu.smooth_mul (contDiff_const.mul ((contDiff_id.sub contDiff_const).norm_sq ℝ)).exp
  by_cases h7:j<7
  --> h7 : j < 7
  · have l:=congrArg (cc j*·) (loc (aa j) (zz j) (zz j^2/(if j<5 then 8 else 2)) ha (cen j) hu)
    have e (x):FF j ‖x-cen j‖*u x^2=cc j*(exp (-aa j*‖x-cen j‖^2)*(zz j/‖x-cen j‖+(-3/2*aa j-zz j^2/(if j<5 then 8 else 2))+aa j^2/2*‖x-cen j‖^2)*u x^2) := by
      simp only [FF,pp,qq,ss,h7,if_true];/-> ⊢ rexp (-aa j * ‖x - cen j‖ ^ 2) * (cc j * zz j / ‖x - cen j‖ + cc j * … + cc j * aa j ^ 2 / 2 * ‖x - cen j‖ ^ 2) * u x ^ 2 = cc j * (rexp (-aa j * ‖x - cen j‖ ^ 2) * (zz j / ‖x - cen j‖ + (-3 / 2 * aa j - zz j ^ 2 / if j < 5 then 8 else 2) + aa j ^ 2 / 2 * ‖x - cen j‖ ^ 2) * u x ^ 2) -/ ring
    simp only [e,integral_const_mul]
    --> ⊢ cc j * ∫ (a : Space), rexp (-aa j * ‖a - cen j‖ ^ 2) * (zz j / ‖a - cen j‖ + (-3 / 2 * aa j - zz j ^ 2 / if j < 5 then 8 else 2) + aa j ^ 2 / 2 * ‖a - cen j‖ ^ 2) * u a ^ 2 ≤ …
    by_cases h5:j<5 <;> simp only [ff,kk,h5,h7,if_true,if_false] at l ⊢
    --> h5 : j < 5
    --> ⊢ cc j * ∫ (a : Space), rexp (-aa j * ‖a - cen j‖ ^ 2) * (zz j / ‖a - cen j‖ + (-3 / 2 * aa j - zz j ^ 2 / 8) + aa j ^ 2 / 2 * ‖a - cen j‖ ^ 2) * u a ^ 2 ≤ … + cc j * (3 * zz j ^ 5 / (8 * π)) * (∫ (x : Space), rexp (-zz j * ‖x - cen j‖) * rexp (-(aa j / 2) * ‖x - cen j‖ ^ 2) * u x) ^ 2
    · have g:=mul_le_mul_of_nonneg_left (hydrogen_gap hz (cen j) t) hc.le
      --> g : cc j * ((-zz j ^ 2 / 8 * ∫ (x : Space), (rexp (-(aa j / 2) * ‖x - cen j‖ ^ 2) * u x) ^ 2) - 3 * zz j ^ 5 / (8 * π) * (∫ (x : Space), rexp (-zz j * ‖x - cen j‖) * (rexp (-(aa j / 2) * ‖x - cen j‖ ^ 2) * u x)) ^ 2) ≤ cc j * form₁ (fun x => -zz j / ‖x - cen j‖) (fun x => rexp (-(aa j / 2) * ‖x - cen j‖ ^ 2) * u x) fun x => rexp (-(aa j / 2) * ‖x - cen j‖ ^ 2) * u x
      simp only [mul_assoc] at l g ⊢
      --> ⊢ cc j * ∫ (a : Space), rexp (-aa j * ‖a - cen j‖ ^ 2) * (… * u a ^ 2) ≤ … + cc j * (3 * zz j ^ 5 / (8 * π) * (∫ (x : Space), rexp (-zz j * ‖x - cen j‖) * (… * u x)) ^ 2)
      linarith
    --> h5 : ¬j < 5
    --> ⊢ cc j * ∫ (a : Space), rexp (-aa j * ‖a - cen j‖ ^ 2) * (zz j / ‖a - cen j‖ + (-3 / 2 * aa j - zz j ^ 2 / 2) + aa j ^ 2 / 2 * ‖a - cen j‖ ^ 2) * u a ^ 2 ≤ … + cc j * 0 * (∫ (x : Space), rexp (-aa j * ‖x - cen j‖ ^ 2) * u x) ^ 2
    · have g:=mul_le_mul_of_nonneg_left (coulomb_le t (cen j) (zz j)) hc.le
      --> g : cc j * (2 * zz j * ∫ (x : Space), 1 / ‖x - cen j‖ * (rexp (-(aa j / 2) * ‖x - cen j‖ ^ 2) * u x) ^ 2) ≤ cc j * ((∫ (x : Space), gradSq (fun x => rexp (-(aa j / 2) * ‖x - cen j‖ ^ 2) * u x) x) + zz j ^ 2 * ∫ (x : Space), (rexp (-(aa j / 2) * ‖x - cen j‖ ^ 2) * u x) ^ 2)
      rw [form₁_self (by fun_prop) t.trial] at l
      have e (r s:ℝ): -zz j/r*s= -zz j*(1/r*s) := by ring
      simp only [e,integral_const_mul] at l
      linarith
  --> h7 : ¬j < 7
  · have h5:¬j<5 := by omega
    have g:=mul_le_mul_of_nonneg_left (gaussian_poincare ha (cen j) 1 hu.trial) hc.le
    --> g : cc j * ((2 * aa j * ↑1 * ∫ (x : Space), rexp (-aa j * ‖x - cen j‖ ^ 2) * u x ^ 2) - ∑ m ∈ shellsBelow 1, 2 * aa j * (↑1 - ↑(m 0) - ↑(m 1) - ↑(m 2)) * (∫ (x : Space), oscillatorState (fun x => aa j) (cen j) m x * rexp (-(aa j / 2) * ‖x - cen j‖ ^ 2) * u x) ^ 2) ≤ cc j * ∫ (x : Space), rexp (-aa j * ‖x - cen j‖ ^ 2) * gradSq u x
    have e (x):oscillatorState (fun _=>aa j) (cen j) 0 x*exp (-(aa j/2)*‖x-cen j‖^2)*u x=√(√(aa j/π))^3*(exp (-aa j*‖x-cen j‖^2)*u x) := by
      rw [esq (aa j)]
      --> ⊢ … = √√(aa j / π) ^ 3 * (rexp (-(aa j / 2) * ‖x - cen j‖ ^ 2) ^ 2 * u x)
      simp [oscillatorState,oscillatorMode,Fin.prod_univ_three,nsq,mul_add,exp_add];ring
    --> e : ∀ (x : Space), oscillatorState (fun x => aa j) (cen j) 0 x * rexp (-(aa j / 2) * ‖x - cen j‖ ^ 2) * u x = √√(aa j / π) ^ 3 * (rexp (-aa j * ‖x - cen j‖ ^ 2) * u x)
    rw [show shellsBelow 1={0} by decide,sum_singleton] at g
    --> g : cc j * (… - 2 * aa j * (↑1 - ↑(0 0) - ↑(0 1) - ↑(0 2)) * (∫ (x : Space), oscillatorState (fun x => aa j) (cen j) 0 x * … * u x) ^ 2) ≤ …
    simp only [e,integral_const_mul,Pi.zero_apply,Nat.cast_zero,Nat.cast_one] at g
    --> g : cc j * ((2 * aa j * 1 * …) - 2 * aa j * (1 - 0 - 0 - 0) * (√√(aa j / π) ^ 3 * ∫ (a : Space), rexp (-aa j * ‖a - cen j‖ ^ 2) * u a) ^ 2) ≤ …
    have e (x):FF j ‖x-cen j‖*u x^2=cc j*aa j*(exp (-aa j*‖x-cen j‖^2)*u x^2) := by
      simp only [FF,pp,qq,ss,h7,if_false];/-> ⊢ rexp (-aa j * ‖x - cen j‖ ^ 2) * (0 / ‖x - cen j‖ + cc j * aa j + 0 * ‖x - cen j‖ ^ 2) * u x ^ 2 = … -/ ring
    simp only [e,integral_const_mul,ff,kk,h5,h7,if_false]
    --> ⊢ cc j * aa j * ∫ (a : Space), rexp (-aa j * ‖a - cen j‖ ^ 2) * u a ^ 2 ≤ … + cc j * (aa j * √√(aa j / π) ^ 6) * (∫ (x : Space), rexp (-aa j * ‖x - cen j‖ ^ 2) * u x) ^ 2
    linarith
lemma rap (j) (ha:0<aa j) (hz:0<zz j):Rapid (ff j) := by
  unfold ff;/-> ⊢ Rapid fun x => if j < 5 then rexp (-zz j * ‖x - cen j‖) * rexp (-(aa j / 2) * ‖x - cen j‖ ^ 2) else rexp (-aa j * ‖x - cen j‖ ^ 2) -/ split_ifs <;> fun_prop (disch:=positivity)
lemma nor (j) (ha:0<aa j) (hz:0<zz j):∫ x,ff j x^2≤nn j := by
  unfold ff nn;split_ifs
  --> h✝ : j < 5
  --> ⊢ ∫ (x : Space), (rexp (-zz j * ‖x - cen j‖) * rexp (-(aa j / 2) * ‖x - cen j‖ ^ 2)) ^ 2 ≤ π * (1 / zz j ^ 3 - 3 * aa j / zz j ^ 5 + 45 / 4 * aa j ^ 2 / zz j ^ 7)
  · have m (n):=Evaluates.oneCentre (cen j) n (show 0<2*zz j by positivity)
    --> m : ∀ (n : ℕ), Evaluates Set.univ (fun x => ‖x - cen j‖ ^ n * rexp (-(2 * zz j) * ‖x - cen j‖) / ‖x - cen j‖ ^ 2) (4 * π * qm_exp_moment n (2 * zz j))
    have e:=((m 2).sub ((m 4).const_mul (aa j))).add ((m 6).const_mul (aa j^2/2))
    --> e : Evaluates Set.univ (fun x => ‖x - cen j‖ ^ 2 * rexp (-(2 * zz j) * ‖x - cen j‖) / ‖x - cen j‖ ^ 2 - aa j * (‖x - cen j‖ ^ 4 * rexp (-(2 * zz j) * ‖x - cen j‖) / ‖x - cen j‖ ^ 2) + aa j ^ 2 / 2 * (‖x - cen j‖ ^ 6 * rexp (-(2 * zz j) * ‖x - cen j‖) / ‖x - cen j‖ ^ 2)) (4 * π * qm_exp_moment 2 (2 * zz j) - aa j * (4 * π * qm_exp_moment 4 (2 * zz j)) + aa j ^ 2 / 2 * (4 * π * qm_exp_moment 6 (2 * zz j)))
    refine (integral_mono_of_nonneg (.of_forall fun x=>sq_nonneg _) e.integrable ?_).trans (e.integral.trans ?_).le
    --> ⊢ (fun x => …) ≤ᵐ[volume] fun x => ‖x - cen j‖ ^ 2 * rexp (-(2 * zz j) * ‖x - cen j‖) / ‖x - cen j‖ ^ 2 - aa j * (‖x - cen j‖ ^ 4 * rexp (-(2 * zz j) * ‖x - cen j‖) / ‖x - cen j‖ ^ 2) + aa j ^ 2 / 2 * (‖x - cen j‖ ^ 6 * rexp (-(2 * zz j) * ‖x - cen j‖) / ‖x - cen j‖ ^ 2)
    · filter_upwards [volume.ae_ne (cen j)] with x hx
      --> x : Space;  hx : x ≠ cen j
      --> ⊢ (rexp (-zz j * ‖x - cen j‖) * rexp (-(aa j / 2) * ‖x - cen j‖ ^ 2)) ^ 2 ≤ ‖x - cen j‖ ^ 2 * rexp (-(2 * zz j) * ‖x - cen j‖) / ‖x - cen j‖ ^ 2 - aa j * (‖x - cen j‖ ^ 4 * rexp (-(2 * zz j) * ‖x - cen j‖) / ‖x - cen j‖ ^ 2) + aa j ^ 2 / 2 * (‖x - cen j‖ ^ 6 * rexp (-(2 * zz j) * ‖x - cen j‖) / ‖x - cen j‖ ^ 2)
      have hr:0<‖x-cen j‖ := norm_pos_iff.2 (sub_ne_zero.2 hx)
      generalize ‖x-cen j‖=r at *
      --> r : ℝ;  hr : 0 < r
      --> ⊢ (rexp (-zz j * r) * rexp (-(aa j / 2) * r ^ 2)) ^ 2 ≤ r ^ 2 * rexp (-(2 * zz j) * r) / r ^ 2 - aa j * (r ^ 4 * rexp (-(2 * zz j) * r) / r ^ 2) + aa j ^ 2 / 2 * (r ^ 6 * rexp (-(2 * zz j) * r) / r ^ 2)
      have b (t:ℝ) (h:0≤t):exp (-t)≤1-t+t^2/2 := by
        rw [exp_neg,inv_le_iff_one_le_mul₀ (exp_pos _)]
        --> ⊢ 1 ≤ (1 - t + t ^ 2 / 2) * rexp t
        have p:0≤1-t+t^2/2 := by nlinarith [sq_nonneg (t-1)]
        nlinarith [mul_le_mul_of_nonneg_left (quadratic_le_exp_of_nonneg h) p,pow_nonneg h 4]
      rw [mul_pow,←esq,neg_mul (aa j)]
      --> ⊢ rexp (-zz j * r) ^ 2 * rexp (-(aa j * r ^ 2)) ≤ …
      refine (mul_le_mul_of_nonneg_left (b _ (by positivity)) (sq_nonneg _)).trans (le_of_eq ?_)
      --> ⊢ rexp (-zz j * r) ^ 2 * (1 - aa j * r ^ 2 + (aa j * r ^ 2) ^ 2 / 2) = …
      rw [←exp_nat_mul];push_cast;/-> ⊢ rexp (2 * (-zz j * r)) * … = … -/ field_simp <;> ring_nf
    --> ⊢ 4 * π * qm_exp_moment 2 (2 * zz j) - aa j * (4 * π * qm_exp_moment 4 (2 * zz j)) + aa j ^ 2 / 2 * (4 * π * qm_exp_moment 6 (2 * zz j)) = …
    · norm_num [qm_exp_moment,Nat.factorial];field_simp;/-> ⊢ 4 ^ 2 * (2 ^ 3 * zz j ^ 2 * (2 ^ 3 * zz j ^ 2 - aa j * 24) + aa j ^ 2 * 720) = 2 ^ 8 * (4 * zz j ^ 2 * (zz j ^ 2 - aa j * 3) + aa j ^ 2 * 45) -/ ring
  --> h✝ : ¬j < 5  ⊢ ∫ (x : Space), rexp (-aa j * ‖x - cen j‖ ^ 2) ^ 2 ≤ √(π / (2 * aa j)) ^ 3
  · have e (r:ℝ):exp (-aa j*r)^2=exp (-(2*aa j)*r) := by rw [sq,←exp_add];congr 1;/-> ⊢ -aa j * r + -aa j * r = -(2 * aa j) * r -/ ring
    simp only [e]
    --> ⊢ ∫ (x : Space), rexp (-(2 * aa j) * ‖x - cen j‖ ^ 2) ≤ √(π / (2 * aa j)) ^ 3
    rw [integral_sub_right_eq_self (fun x:Space=>exp (-(2*aa j)*‖x‖^2)),GaussianFourier.integral_rexp_neg_mul_sq_norm (by positivity),rpow_div_two_eq_sqrt _ (by positivity)]
    --> ⊢ √(π / (2 * aa j)) ^ ↑(Module.finrank ℝ Space) ≤ √(π / (2 * aa j)) ^ 3
    simp
end
end

-- Module B
def B.Facts : Prop :=
  (((∑ «j» ∈ Finset.range (16 : ℕ), ((Numerics.«cc» «j») * (Real.exp ((-(Numerics.«aa» «j»)) * (400 : ℝ))))) ≤ (1 : ℝ)) ∧ ((-(6.48 : ℝ)) ≤ (∑ «j» ∈ Finset.range (16 : ℕ), (((-(Numerics.«ZZ» «j»)) / (20 : ℝ)) - ((|(Numerics.«qq» «j»)|) * (Real.exp ((-(Numerics.«aa» «j»)) * (400 : ℝ)))))))) ∧
  (∀ «j» : ℕ, «j» < (16 : ℕ) → ((Numerics.«dis» «j» (-(1.7 : ℝ)) (-(1.1 : ℝ)) (0 : ℝ)) ≤ (12 : ℝ))) ∧
  (∀ «i» : ℕ, «i» < (8 : ℕ) → ((Numerics.«tree» (16 : ℕ) (((-(1.7 : ℝ)) + ((32 : ℝ) * ((Nat.cast («i» % (2 : ℕ)) : ℝ)))) - (16 : ℝ)) (((-(1.1 : ℝ)) + ((32 : ℝ) * ((Nat.cast ((«i» / (2 : ℕ)) % (2 : ℕ)) : ℝ)))) - (16 : ℝ)) (((32 : ℝ) * ((Nat.cast («i» / (4 : ℕ)) : ℝ))) - (16 : ℝ)) (16 : ℝ)) = (0 : ℕ))) ∧
  True
section
open QM Numerics Finset Real
noncomputable section

def OK (p:Space):Prop := (∑ j∈range 16,cc j*exp (-aa j*‖p-cen j‖^2))≤1 ∧ -6.48≤∑ j∈range 16,(FF j ‖p-cen j‖-ZZ j/‖p-cen j‖)
def Cube3 (p:Space) (x y z h:ℝ):Prop := (x-h≤p 0 ∧ p 0≤x+h) ∧ (y-h≤p 1 ∧ p 1≤y+h) ∧ (z-h≤p 2 ∧ p 2≤z+h)
lemma dise (j x y z):dis j x y z=‖!₂[x,y,z]-cen j‖ := by
  rw [←sqrt_sq (norm_nonneg _),nsq];/-> ⊢ dis j x y z = √((!₂[x, y, z] - cen j).ofLp 0 ^ 2 + (!₂[x, y, z] - cen j).ofLp 1 ^ 2 + (!₂[x, y, z] - cen j).ofLp 2 ^ 2) -/ rfl
lemma emo {a l r:ℝ} (h:0<a) (hl:0≤l) (hr:l≤r):exp (-a*r^2)≤exp (-a*l^2) := by
  simp only [neg_mul];gcongr
lemma leafok (H:A.Facts) {p x y z h} (c:Cube3 p x y z h) (e:leaf x y z h=0) (ne:∀j,0<‖p-cen j‖):OK p := by
  obtain ⟨⟨a,b⟩,⟨c,d⟩,f,g⟩:=c
  --> a : x - h ≤ p.ofLp 0;  b : p.ofLp 0 ≤ x + h;  c : y - h ≤ p.ofLp 1;  d : p.ofLp 1 ≤ y + h
  --> f : z - h ≤ p.ofLp 2;  g : p.ofLp 2 ≤ z + h
  have n:‖p-!₂[x,y,z]‖≤1.733*h := by
    apply le_of_sq_le_sq _ (by linarith)
    --> ⊢ ‖p - !₂[x, y, z]‖ ^ 2 ≤ (1.733 * h) ^ 2
    rw [nsq];change (p 0-x)^2+(p 1-y)^2+(p 2-z)^2≤_
    --> ⊢ (p.ofLp 0 - x) ^ 2 + (p.ofLp 1 - y) ^ 2 + (p.ofLp 2 - z) ^ 2 ≤ (1.733 * h) ^ 2
    have q {t x:ℝ} (a:x-h≤t) (b:t≤x+h):(t-x)^2≤h^2 := sq_le_sq' (by linarith) (by linarith)
    nlinarith only [q a b,q c d,q f g,sq_nonneg h]
  have r (j):max 0 (dis j x y z-1.733*h)≤‖p-cen j‖ ∧ ‖p-cen j‖≤dis j x y z+1.733*h := by
    have t:=abs_norm_sub_norm_le (p-cen j) (!₂[x,y,z]-cen j)
    --> t : |‖p - cen j‖ - ‖!₂[x, y, z] - cen j‖| ≤ ‖p - cen j - (!₂[x, y, z] - cen j)‖
    rw [sub_sub_sub_cancel_right,←dise,abs_le] at t
    --> t : -‖p - !₂[x, y, z]‖ ≤ ‖p - cen j‖ - dis j x y z ∧ ‖p - cen j‖ - dis j x y z ≤ ‖p - !₂[x, y, z]‖
    exact ⟨max_le (ne j).le (by linarith),by linarith⟩
  simp only [leaf,ite_eq_left_iff,one_ne_zero,imp_false,not_not,sum_eq_zero_iff] at e
  --> e : ∑ x_1 ∈ range 16, cc x_1 * rexp (-aa x_1 * max 0 (dis x_1 x y z - 1.733 * h) ^ 2) ≤ 1 ∧ (∀ i ∈ range 16, 0 ≤ pp i * rexp (-aa i * (dis i x y z + 1.733 * h) ^ 2) - ZZ i ∨ 0 < max 0 (dis i x y z - 1.733 * h)) ∧ -6.48 ≤ ∑ x_1 ∈ range 16, lowf x_1 (max 0 (dis x_1 x y z - 1.733 * h)) (dis x_1 x y z + 1.733 * h) (rexp (-aa x_1 * (dis x_1 x y z + 1.733 * h) ^ 2)) (rexp (-aa x_1 * max 0 (dis x_1 x y z - 1.733 * h) ^ 2))
  refine ⟨le_trans (sum_le_sum fun j hj=>?_) e.1,e.2.2.trans (sum_le_sum fun j hj=>?_)⟩
  --> j : ℕ;  hj : j ∈ range 16
  --> ⊢ cc j * rexp (-aa j * ‖p - cen j‖ ^ 2) ≤ cc j * rexp (-aa j * max 0 (dis j x y z - 1.733 * h) ^ 2)
  all_goals
    obtain ⟨hc,ha,-,hp,hs,-⟩:=H.1 j (by simpa using hj)
    obtain ⟨r1,r2⟩:=r j
    have w:=emo ha (le_max_left _ _) r1
  --> hc : 0 < cc j;  ha : 0 < aa j;  hp : 0 ≤ pp j;  hs : 0 ≤ ss j
  --> r1 : max 0 (dis j x y z - 1.733 * h) ≤ ‖p - cen j‖;  r2 : ‖p - cen j‖ ≤ dis j x y z + 1.733 * h
  --> w : rexp (-aa j * ‖p - cen j‖ ^ 2) ≤ rexp (-aa j * max 0 (dis j x y z - 1.733 * h) ^ 2)
  · exact mul_le_mul_of_nonneg_left w hc.le
  --> hc : 0 < cc j;  ha : 0 < aa j;  hp : 0 ≤ pp j;  hs : 0 ≤ ss j
  --> r1 : max 0 (dis j x y z - 1.733 * h) ≤ ‖p - cen j‖;  r2 : ‖p - cen j‖ ≤ dis j x y z + 1.733 * h
  --> w : rexp (-aa j * ‖p - cen j‖ ^ 2) ≤ rexp (-aa j * max 0 (dis j x y z - 1.733 * h) ^ 2)
  --> ⊢ lowf j (max 0 (dis j x y z - 1.733 * h)) (dis j x y z + 1.733 * h) (rexp (-aa j * (dis j x y z + 1.733 * h) ^ 2)) (rexp …) ≤ FF j ‖p - cen j‖ - ZZ j / ‖p - cen j‖
  have r0:=ne j
  --> r0 : 0 < ‖p - cen j‖
  have v:=emo ha r0.le r2
  --> v : rexp (-aa j * (dis j x y z + 1.733 * h) ^ 2) ≤ rexp (-aa j * ‖p - cen j‖ ^ 2)
  have o:=e.2.1 j hj
  --> o : 0 ≤ pp j * rexp (-aa j * (dis j x y z + 1.733 * h) ^ 2) - ZZ j ∨ 0 < max 0 (dis j x y z - 1.733 * h)
  have q (r):FF j r-ZZ j/r=(pp j*exp (-aa j*r^2)-ZZ j)/r+qq j*exp (-aa j*r^2)+ss j*exp (-aa j*r^2)*r^2 := by unfold FF;/-> ⊢ rexp (-aa j * r ^ 2) * (pp j / r + qq j + ss j * r ^ 2) - ZZ j / r = … -/ ring
  rw [q,lowf]
  refine add_le_add (add_le_add ?_ ?_) ?_
  --> ⊢ ((pp j * rexp … - ZZ j) / if 0 ≤ pp j * rexp (-aa j * (dis j x y z + 1.733 * h) ^ 2) - ZZ j then dis j x y z + 1.733 * h else max 0 (dis j x y z - 1.733 * h)) ≤ (pp j * rexp (-aa j * ‖p - cen j‖ ^ 2) - ZZ j) / ‖p - cen j‖
  · refine le_trans ?_ (div_le_div_of_nonneg_right (sub_le_sub_right (mul_le_mul_of_nonneg_left v hp) _) r0.le)
    --> ⊢ … ≤ (pp j * rexp (-aa j * (dis j x y z + 1.733 * h) ^ 2) - ZZ j) / ‖p - cen j‖
    split_ifs with k
    --> k : 0 ≤ pp j * rexp (-aa j * (dis j x y z + 1.733 * h) ^ 2) - ZZ j
    --> ⊢ … / (dis j x y z + 1.733 * h) ≤ …
    · exact div_le_div_of_nonneg_left k r0 r2
    --> k : ¬0 ≤ pp j * rexp (-aa j * (dis j x y z + 1.733 * h) ^ 2) - ZZ j
    --> ⊢ … / max 0 (dis j x y z - 1.733 * h) ≤ …
    · rw [div_le_div_iff₀ (o.resolve_left k) r0]
      --> ⊢ … * ‖p - cen j‖ ≤ … * max 0 (dis j x y z - 1.733 * h)
      exact mul_le_mul_of_nonpos_left r1 (not_le.1 k).le
  --> ⊢ min (qq j * rexp …) (qq j * rexp …) ≤ qq j * rexp (-aa j * ‖p - cen j‖ ^ 2)
  · rcases le_total 0 (qq j) with k|k
    --> k : 0 ≤ qq j
    · exact min_le_of_left_le (mul_le_mul_of_nonneg_left v k)
    --> k : qq j ≤ 0
    · exact min_le_of_right_le (mul_le_mul_of_nonpos_left w k)
  --> ⊢ ss j * rexp … * max 0 (dis j x y z - 1.733 * h) ^ 2 ≤ ss j * rexp (-aa j * ‖p - cen j‖ ^ 2) * ‖p - cen j‖ ^ 2
  · exact mul_le_mul (mul_le_mul_of_nonneg_left v hs) (pow_le_pow_left₀ (le_max_left _ _) r1 2) (by positivity) (by positivity)
lemma treeok (H:A.Facts) {p} (ne:∀j,0<‖p-cen j‖) (n):∀ x y z h,tree n x y z h=0→Cube3 p x y z h→OK p := by
  induction n with
  --> ⊢ ∀ (x y z h : ℝ), tree 0 x y z h = 0 → Cube3 p x y z h → OK p
  | zero => intro x y z h e;rw [tree] at e;/-> x y z h : ℝ -/ simp at e
  | succ n ih =>
    --> ih : ∀ (x y z h : ℝ), tree n x y z h = 0 → Cube3 p x y z h → OK p
    --> ⊢ ∀ (x y z h : ℝ), tree (n + 1) x y z h = 0 → Cube3 p x y z h → OK p
    intro x y z h e c
    --> x y z h : ℝ;  e : tree (n + 1) x y z h = 0;  c : Cube3 p x y z h
    by_cases l:leaf x y z h=0
    --> l : leaf x y z h = 0
    · exact leafok H c l ne
    --> l : ¬leaf x y z h = 0
    rw [tree] at e
    simp [l] at e
    have s {x t:ℝ} (a:x-h≤t ∧ t≤x+h):(x-h/2-h/2≤t ∧ t≤x-h/2+h/2) ∨ (x+h/2-h/2≤t ∧ t≤x+h/2+h/2) := by
      rcases le_total t x with k|k
      --> k : t ≤ x
      · left;/-> ⊢ x - h / 2 - h / 2 ≤ t ∧ t ≤ x - h / 2 + h / 2 -/ constructor <;> linarith
      --> k : x ≤ t
      · right;/-> ⊢ x + h / 2 - h / 2 ≤ t ∧ t ≤ x + h / 2 + h / 2 -/ constructor <;> linarith
    rcases s c.1 with a|a <;> rcases s c.2.1 with b|b <;> rcases s c.2.2 with d|d <;>
      (refine ih _ _ _ _ ?_ ⟨a,b,d⟩;simp only [e])
lemma allok (H:A.Facts) (G:B.Facts) {p} (ne:∀j,0<‖p-cen j‖):OK p := by
  obtain ⟨g,d,t,-⟩:=G
  --> g : ∑ j ∈ range 16, cc j * rexp (-aa j * 400) ≤ 1 ∧ -6.48 ≤ ∑ j ∈ range 16, (-ZZ j / 20 - |qq j| * rexp (-aa j * 400))
  --> d : ∀ j < 16, dis j (-1.7) (-1.1) 0 ≤ 12
  --> t : ∀ i < 8, tree 16 (-1.7 + 32 * ↑(i % 2) - 16) (-1.1 + 32 * ↑(i / 2 % 2) - 16) (32 * ↑(i / 4) - 16) 16 = 0
  by_cases n:‖p-!₂[-1.7,-1.1,0]‖≤32
  --> n : ‖p - !₂[-1.7, -1.1, 0]‖ ≤ 32
  · have b (k):=abs_le.1 ((PiLp.norm_apply_le (p-!₂[-1.7,-1.1,0]) k).trans n)
    --> b : ∀ (k : Fin 3), -32 ≤ (p - !₂[-1.7, -1.1, 0]).ofLp k ∧ (p - !₂[-1.7, -1.1, 0]).ofLp k ≤ 32
    have s {t:ℝ} (h: -32≤t ∧ t≤32):∃i:ℕ,i<2 ∧ 32*(i:ℝ)-32≤t ∧ t≤32*i := by
      rcases le_total t 0 with k|k
      --> k : t ≤ 0
      · exact ⟨0,by simp [k,h]⟩
      --> k : 0 ≤ t
      · exact ⟨1,by simp [k,h]⟩
    obtain ⟨i,_,a⟩:=s (b 0)
    --> i : ℕ;  left✝ : i < 2
    --> a : 32 * ↑i - 32 ≤ (p - !₂[-1.7, -1.1, 0]).ofLp 0 ∧ (p - !₂[-1.7, -1.1, 0]).ofLp 0 ≤ 32 * ↑i
    obtain ⟨j,_,c⟩:=s (b 1)
    --> j : ℕ;  left✝ : j < 2
    --> c : 32 * ↑j - 32 ≤ (p - !₂[-1.7, -1.1, 0]).ofLp 1 ∧ (p - !₂[-1.7, -1.1, 0]).ofLp 1 ≤ 32 * ↑j
    obtain ⟨k,_,e⟩:=s (b 2)
    --> k : ℕ;  left✝ : k < 2
    --> e : 32 * ↑k - 32 ≤ (p - !₂[-1.7, -1.1, 0]).ofLp 2 ∧ (p - !₂[-1.7, -1.1, 0]).ofLp 2 ≤ 32 * ↑k
    apply treeok H ne _ _ _ _ _ (t (i+2*j+4*k) (by first|omega|(simp;omega)))
    --> ⊢ Cube3 p (-1.7 + 32 * ↑((i + 2 * j + 4 * k) % 2) - 16) (-1.1 + 32 * ↑((i + 2 * j + 4 * k) / 2 % 2) - 16) (32 * ↑((i + 2 * j + 4 * k) / 4) - 16) 16
    rw [show (i+2*j+4*k)%2=i by omega,show (i+2*j+4*k)/2%2=j by omega,show (i+2*j+4*k)/4=k by omega]
    --> ⊢ Cube3 p (-1.7 + 32 * ↑i - 16) (-1.1 + 32 * ↑j - 16) (32 * ↑k - 16) 16
    simp at a c e
    --> a : 32 * ↑i ≤ p.ofLp 0 + 1.7 + 32 ∧ p.ofLp 0 + 1.7 ≤ 32 * ↑i
    --> c : 32 * ↑j ≤ p.ofLp 1 + 1.1 + 32 ∧ p.ofLp 1 + 1.1 ≤ 32 * ↑j
    --> e : 32 * ↑k ≤ p.ofLp 2 + 32 ∧ p.ofLp 2 ≤ 32 * ↑k
    refine ⟨⟨?_,?_⟩,⟨?_,?_⟩,?_,?_⟩ <;> linarith
  --> n : ¬‖p - !₂[-1.7, -1.1, 0]‖ ≤ 32
  refine ⟨le_trans (sum_le_sum fun j hj=>?_) g.1,g.2.trans (sum_le_sum fun j hj=>?_)⟩
  --> j : ℕ;  hj : j ∈ range 16  ⊢ cc j * rexp (-aa j * ‖p - cen j‖ ^ 2) ≤ cc j * rexp (-aa j * 400)
  all_goals
    obtain ⟨hc,ha,-,hp,hs,-,hz⟩:=H.1 j (by simpa using hj)
    have e:=d j (by simpa using hj)
    rw [dise] at e
    have r:20≤‖p-cen j‖ := by
      rw [norm_sub_rev] at e
      linarith [norm_sub_le_norm_sub_add_norm_sub p (cen j) !₂[-1.7,-1.1,0]]
    have w:=emo ha (by norm_num) r
    rw [show (20:ℝ)^2=400 by norm_num] at w
  --> hc : 0 < cc j;  ha : 0 < aa j;  hp : 0 ≤ pp j;  hs : 0 ≤ ss j;  hz : 0 ≤ ZZ j
  --> e : ‖!₂[-1.7, -1.1, 0] - cen j‖ ≤ 12;  r : 20 ≤ ‖p - cen j‖
  --> w : rexp (-aa j * ‖p - cen j‖ ^ 2) ≤ rexp (-aa j * 400)
  · exact mul_le_mul_of_nonneg_left w hc.le
  --> hc : 0 < cc j;  ha : 0 < aa j;  hp : 0 ≤ pp j;  hs : 0 ≤ ss j;  hz : 0 ≤ ZZ j
  --> e : ‖!₂[-1.7, -1.1, 0] - cen j‖ ≤ 12;  r : 20 ≤ ‖p - cen j‖
  --> w : rexp (-aa j * ‖p - cen j‖ ^ 2) ≤ rexp (-aa j * 400)
  --> ⊢ -ZZ j / 20 - |qq j| * rexp (-aa j * 400) ≤ FF j ‖p - cen j‖ - ZZ j / ‖p - cen j‖
  have a:ZZ j/‖p-cen j‖≤ZZ j/20 := by gcongr
  have q:0≤qq j+|qq j| := by linarith [neg_abs_le (qq j)]
  have b:0≤exp (-aa j*‖p-cen j‖^2)*(pp j/‖p-cen j‖+(qq j+|qq j|)+ss j*‖p-cen j‖^2) := by positivity
  unfold FF
  --> ⊢ … ≤ rexp (-aa j * ‖p - cen j‖ ^ 2) * (pp j / ‖p - cen j‖ + qq j + ss j * ‖p - cen j‖ ^ 2) - ZZ j / ‖p - cen j‖
  linarith [mul_le_mul_of_nonneg_left w (abs_nonneg (qq j))]
def VV (x:Space):ℝ := -∑ j∈range 7,ZZ j/‖x-cen j‖
@[fun_prop] lemma wV:Weight VV := by unfold VV;fun_prop
lemma oneb (H:A.Facts) (G:B.Facts) (u:Space→ℝ) (hu:Test u): -6.48*∫ x,u x^2≤form₁ VV u u+∑ j∈range 16,kk j*(∫ x,ff j x*u x)^2 := by
  have h (j) (hj:j∈range 16):=H.1 j (by simpa using hj)
  --> h : ∀ j ∈ range 16, 0 < cc j ∧ 0 < aa j ∧ 0 < zz j ∧ 0 ≤ pp j ∧ 0 ≤ ss j ∧ 0 ≤ kk j ∧ 0 ≤ ZZ j
  have s:=sum_le_sum fun j hj=>term j (h j hj).1 (h j hj).2.1 (h j hj).2.2.1 hu
  --> s : ∑ i ∈ range 16, ∫ (x : Space), FF i ‖x - cen i‖ * u x ^ 2 ≤ ∑ i ∈ range 16, ((cc i * ∫ (x : Space), rexp (-aa i * ‖x - cen i‖ ^ 2) * gradSq u x) / 2 + kk i * (∫ (x : Space), ff i x * u x) ^ 2)
  have i (j) (hj:j∈range 16):Integrable fun x=>FF j ‖x-cen j‖*u x^2 := by
    have :=(h j hj).2.1
    --> this : 0 < aa j
    unfold FF;/-> ⊢ Integrable (fun x => rexp (-aa j * ‖x - cen j‖ ^ 2) * (pp j / ‖x - cen j‖ + qq j + ss j * ‖x - cen j‖ ^ 2) * u x ^ 2) volume -/ fun_prop (disch:=positivity)
  have k (j) (hj:j∈range 16):Integrable fun x=>cc j*(exp (-aa j*‖x-cen j‖^2)*gradSq u x) := by
    have :=(h j hj).2.1
    --> this : 0 < aa j
    unfold gradSq;/-> ⊢ Integrable (fun x => cc j * (rexp (-aa j * ‖x - cen j‖ ^ 2) * ∑ k, pd (unit k) u x ^ 2)) volume -/ fun_prop (disch:=positivity)
  have o:∀ᵐ p:Space,OK p := (ae_all_iff.2 fun j=>volume.ae_ne (cen j)).mono fun p h=>allok H G fun j=>norm_pos_iff.2 (sub_ne_zero.2 (h j))
  have a:=integral_mono_ae (integrable_finsetSum _ k) (g:=gradSq u) (by unfold gradSq;fun_prop) (o.mono fun p h=>by
    --> p : Space;  h : OK p
    --> ⊢ (fun a => ∑ i ∈ range 16, cc i * (rexp (-aa i * ‖a - cen i‖ ^ 2) * gradSq u a)) p ≤ gradSq u p
    simp only [←mul_assoc,←sum_mul]
    --> ⊢ (∑ i ∈ range 16, cc i * rexp (-aa i * ‖p - cen i‖ ^ 2)) * gradSq u p ≤ gradSq u p
    exact mul_le_of_le_one_left (by unfold gradSq;positivity) h.1)
  --> a : ∫ (x : Space), ∑ i ∈ range 16, cc i * (rexp (-aa i * ‖x - cen i‖ ^ 2) * gradSq u x) ≤ ∫ (x : Space), gradSq u x
  have b:=integral_mono_ae (f:=fun x=> -6.48*u x^2-VV x*u x^2) (by fun_prop) (integrable_finsetSum _ i) (o.mono fun p h=>by
    --> p : Space;  h : OK p
    --> ⊢ (fun x => -6.48 * u x ^ 2 - VV x * u x ^ 2) p ≤ (fun a => ∑ i ∈ range 16, FF i ‖a - cen i‖ * u a ^ 2) p
    simp only [←sub_mul,←sum_mul]
    --> ⊢ (-6.48 - VV p) * u p ^ 2 ≤ (∑ i ∈ range 16, FF i ‖p - cen i‖) * u p ^ 2
    refine mul_le_mul_of_nonneg_right ?_ (sq_nonneg _)
    --> ⊢ -6.48 - VV p ≤ ∑ i ∈ range 16, FF i ‖p - cen i‖
    have t:=h.2
    --> t : -6.48 ≤ ∑ j ∈ range 16, (FF j ‖p - cen j‖ - ZZ j / ‖p - cen j‖)
    have e:VV p= -∑ j∈range 16,ZZ j/‖p-cen j‖ := by simp [VV,sum_range_succ,ZZ]
    rw [sum_sub_distrib] at t;/-> t : -6.48 ≤ ∑ x ∈ range 16, FF x ‖p - cen x‖ - ∑ x ∈ range 16, ZZ x / ‖p - cen x‖ -/ linarith)
  --> b : ∫ (x : Space), -6.48 * u x ^ 2 - VV x * u x ^ 2 ≤ ∫ (x : Space), ∑ i ∈ range 16, FF i ‖x - cen i‖ * u x ^ 2
  rw [integral_finsetSum _ k] at a
  --> a : ∑ i ∈ range 16, ∫ (a : Space), cc i * (rexp (-aa i * ‖a - cen i‖ ^ 2) * gradSq u a) ≤ ∫ (x : Space), gradSq u x
  rw [integral_finsetSum _ i,integral_sub (by fun_prop) (by fun_prop)] at b
  --> b : (∫ (a : Space), -6.48 * u a ^ 2) - ∫ (a : Space), VV a * u a ^ 2 ≤ ∑ i ∈ range 16, ∫ (a : Space), FF i ‖a - cen i‖ * u a ^ 2
  simp only [integral_const_mul] at a b
  --> a : ∑ x ∈ range 16, cc x * ∫ (a : Space), rexp (-aa x * ‖a - cen x‖ ^ 2) * gradSq u a ≤ ∫ (x : Space), gradSq u x
  --> b : (-6.48 * ∫ (a : Space), u a ^ 2) - ∫ (a : Space), VV a * u a ^ 2 ≤ …
  rw [sum_add_distrib,←sum_div] at s
  --> s : … ≤ (∑ i ∈ range 16, cc i * …) / 2 + ∑ x ∈ range 16, kk x * (∫ (x_1 : Space), ff x x_1 * u x_1) ^ 2
  rw [form₁_self wV hu.trial];/-> ⊢ -6.48 * ∫ (x : Space), u x ^ 2 ≤ ((∫ (x : Space), gradSq u x) / 2 + ∫ (x : Space), VV x * u x ^ 2) + … -/ linarith
end
end

-- Module C
def C.Facts : Prop :=
  (∀ «p» : ℕ, «p» < (62 : ℕ) → ((0 : ℝ) < (Numerics.«bs» «p» (0 : ℕ)))) ∧
  (∀ «i» : ℕ, «i» < (10 : ℕ) → ((0 : ℝ) < (Numerics.«W0» «i» «i»))) ∧
  (∀ «i» : ℕ, «i» < (9 : ℕ) → ((0 : ℝ) < (Numerics.«W1» «i» «i»))) ∧
  ((((∑ «p» ∈ Finset.range (62 : ℕ), (∑ «q» ∈ Finset.range (62 : ℕ), (((Numerics.«P0» «p» «q») + (Numerics.«P1» «p» «q»)) * (Numerics.«hh» «p» «q»)))) + ((∑ «p» ∈ Finset.range (62 : ℕ), (∑ «q» ∈ Finset.range (62 : ℕ), (∑ «r» ∈ Finset.range (62 : ℕ), (∑ «s» ∈ Finset.range (62 : ℕ), ((((((Numerics.«P0» «p» «q») + (Numerics.«P1» «p» «q»)) * ((Numerics.«P0» «r» «s») + (Numerics.«P1» «r» «s»))) - ((Numerics.«P0» «p» «s») * (Numerics.«P0» «q» «r»))) - ((Numerics.«P1» «p» «s») * (Numerics.«P1» «q» «r»))) * (Numerics.«eri» «p» «q» «r» «s»)))))) / (2 : ℝ)))) < (-(83.443 : ℝ))) ∧
  True
section
open QM Numerics Finset Real
noncomputable section

def bf (p:ℕ):=gto (bs p 0) !₂[bs p 1,bs p 2,bs p 3] 0
lemma nuc (y:Space): -(nuclei.map fun n=>n.1/‖y-n.2‖).sum=VV y := by
  rw [show nuclei=nucleiOf 7 ZZ XX from rfl,sum_nucleiOf];/-> ⊢ -∑ a ∈ range 7, (ZZ a, !₂[XX a 0, XX a 1, XX a 2]).1 / ‖y - (ZZ a, !₂[XX a 0, XX a 1, XX a 2]).2‖ = VV y -/ rfl
lemma upp (H:C.Facts):(molecule 19 10 nuclei).groundEnergy<nuclearRepulsion nuclei-83.443 := by
  obtain ⟨h,a,b,e,-⟩:=H
  --> h : ∀ p < 62, 0 < bs p 0;  a : ∀ i < 10, 0 < W0 i i;  b : ∀ i < 9, 0 < W1 i i
  --> e : ∑ p ∈ range 62, ∑ q ∈ range 62, (P0 p q + P1 p q) * hh p q + (∑ p ∈ range 62, ∑ q ∈ range 62, ∑ r ∈ range 62, ∑ s ∈ range 62, ((P0 p q + P1 p q) * (P0 r s + P1 r s) - P0 p s * P0 q r - P1 p s * P1 q r) * eri p q r s) / 2 < -83.443
  have t (p) (hp:p<62):Trial (bf p) := by
    have :=h p hp
    --> this : 0 < bs p 0
    unfold bf;/-> ⊢ Trial (gto (bs p 0) !₂[bs p 1, bs p 2, bs p 3] 0) -/ fun_prop (disch:=positivity)
  have z {p q} (hp:p<62) (hq:q<62):=add_pos (h p hp) (h q hq)
  --> z : ∀ {p q : ℕ}, p < 62 → q < 62 → 0 < bs p 0 + bs q 0
  have o (p) (hp:p<62) (q) (hq:q<62):∫ y,bf p y*bf q y=ov p q := by
    unfold bf;rw [gto_overlap (z hp hq),Fin.prod_univ_three];/-> ⊢ qm_overlap (bs p 0) (!₂[bs p 1, bs p 2, bs p 3].ofLp 0) (0 0) (bs q 0) (!₂[bs q 1, bs q 2, bs q 3].ofLp 0) (0 0) * qm_overlap (bs p 0) (!₂[bs p 1, bs p 2, bs p 3].ofLp 1) (0 1) (bs q 0) (!₂[bs q 1, bs q 2, bs q 3].ofLp 1) (0 1) * qm_overlap (bs p 0) (!₂[bs p 1, bs p 2, bs p 3].ofLp 2) (0 2) (bs q 0) (!₂[bs q 1, bs q 2, bs q 3].ofLp 2) (0 2) = ov p q -/ rfl
  have o0:Orbitals 10 (combine 62 bf U0) := orbitals_of_gramSchmidt t ov (cf 0) W0 o (fun j _ i _=>by rw [W0];all_goals simp only [←Finset.sum_range (fun k=>W0 k j*W0 k i/W0 k k)]) (fun i p=>by rw [U0]) a
  have o1:Orbitals 9 (combine 62 bf U1) := orbitals_of_gramSchmidt t ov (cf 1) W1 o (fun j _ i _=>by rw [W1];all_goals simp only [←Finset.sum_range (fun k=>W1 k j*W1 k i/W1 k k)]) (fun i p=>by rw [U1]) b
  obtain ⟨tr,pa,no⟩:=occupy_spec (N:=19) o0 o1 rfl
  --> tr : Trial (occupy 19 10 (combine 62 bf U0) (combine 62 bf U1))
  --> pa : Pauli 10 (occupy 19 10 (combine 62 bf U0) (combine 62 bf U1))
  --> no : ∫ (x : Config 19), occupy 19 10 (combine 62 bf U0) (combine 62 bf U1) x ^ 2 = 1
  apply (regular_molecule _ _ _).groundEnergy_lt ((smoothable_pauli 10).admits tr pa)
  --> ⊢ (molecule 19 10 nuclei).energy (occupy 19 10 (combine 62 bf U0) (combine 62 bf U1)) < (nuclearRepulsion nuclei - 83.443) * ∫ (x : Config 19), occupy 19 10 (combine 62 bf U0) (combine 62 bf U1) x ^ 2
  rw [no,←form_self,(elements_molecule 19 10 nuclei).density (P:=P0) (Q:=P1) t o0 o1 rfl (fun _ _=>rfl) (fun _ _=>rfl),mul_one,add_assoc,sub_eq_add_neg,add_lt_add_iff_left]
  --> ⊢ ∑ p ∈ range 62, ∑ q ∈ range 62, (P0 p q + P1 p q) * form₁ (fun y => -(List.map (fun n => n.1 / ‖y - n.2‖) nuclei).sum) (bf p) (bf q) + (∑ p ∈ range 62, ∑ q ∈ range 62, ∑ r ∈ range 62, ∑ s ∈ range 62, ((P0 p q + P1 p q) * (P0 r s + P1 r s) - P0 p s * P0 q r - P1 p s * P1 q r) * ∫ (y : Space) (z : Space), (bf p * bf q) y * (bf r * bf s) z / ‖y - z‖) / 2 < -83.443
  refine lt_of_eq_of_lt (congrArg₂ (fun a b:ℝ=>a+b/2) ?_ ?_) e
  --> ⊢ … = ∑ p ∈ range 62, ∑ q ∈ range 62, (P0 p q + P1 p q) * hh p q
  all_goals
    refine sum_congr rfl fun p hp=>sum_congr rfl fun q hq=>?_
    rw [mem_range] at hp hq
  --> p : ℕ;  hp : p < 62;  q : ℕ;  hq : q < 62  ⊢ … = (P0 p q + P1 p q) * hh p q
  · congr 1
    --> ⊢ form₁ (fun y => -(List.map (fun n => n.1 / ‖y - n.2‖) nuclei).sum) (bf p) (bf q) = hh p q
    have tp:=t p hp
    --> tp : Trial (bf p)
    have tq:=t q hq
    --> tq : Trial (bf q)
    have v (j):∫ x,1/‖x-cen j‖*(bf p x*bf q x)=att p q j := by
      unfold bf;rw [gto_coulomb (z hp hq)]
      --> ⊢ (2 * π / (bs p 0 + bs q 0) * hermiteSum (bs p 0) !₂[bs p 1, bs p 2, bs p 3] 0 (bs q 0) !₂[bs q 1, bs q 2, bs q 3] 0 fun t => hermiteCoulomb 0 (bs p 0 + bs q 0) t (productCentre (bs p 0) !₂[bs p 1, bs p 2, bs p 3] (bs q 0) !₂[bs q 1, bs q 2, bs q 3] - cen j)) = att p q j
      simp [hermiteSum,hermiteCoulomb_zero,att,ex,pe,pc,productCentre,cen,mul_assoc]
    have w (x):VV x*(bf p x*bf q x)= -∑ j∈range 7,ZZ j*(1/‖x-cen j‖*(bf p x*bf q x)) := by
      simp only [VV,neg_mul,sum_mul,div_eq_mul_inv,mul_assoc,one_mul]
    simp only [nuc]
    --> ⊢ form₁ (fun y => VV y) (bf p) (bf q) = hh p q
    rw [form₁_eq wV tp tq]
    --> ⊢ ∑ k, (∫ (x : Space), pd (unit k) (bf p) x * pd (unit k) (bf q) x) / 2 + ∫ (x : Space), VV x * (bf p x * bf q x) = hh p q
    simp only [w,integral_neg]
    --> ⊢ … + -∫ (a : Space), ∑ j ∈ range 7, ZZ j * (1 / ‖a - cen j‖ * (bf p a * bf q a)) = hh p q
    rw [integral_finsetSum (range 7) (fun _ _=>by fun_prop)]
    --> ⊢ … + -∑ i ∈ range 7, ∫ (a : Space), ZZ i * (1 / ‖a - cen i‖ * (bf p a * bf q a)) = hh p q
    simp only [integral_const_mul,v]
    --> ⊢ … + -∑ x ∈ range 7, ZZ x * att p q x = hh p q
    simp [bf,gto_slopes (z hp hq),Fin.sum_univ_three,Fin.prod_univ_three,hh,ke,add_div,sub_eq_add_neg]
  --> p : ℕ;  hp : p < 62;  q : ℕ;  hq : q < 62
  --> ⊢ ∑ r ∈ range 62, ∑ s ∈ range 62, ((P0 p q + P1 p q) * (P0 r s + P1 r s) - P0 p s * P0 q r - P1 p s * P1 q r) * ∫ (y : Space) (z : Space), (bf p * bf q) y * (bf r * bf s) z / ‖y - z‖ = ∑ r ∈ range 62, ∑ s ∈ range 62, ((P0 p q + P1 p q) * (P0 r s + P1 r s) - P0 p s * P0 q r - P1 p s * P1 q r) * eri p q r s
  · refine sum_congr rfl fun r hr=>sum_congr rfl fun s hs=>?_
    --> r : ℕ;  hr : r ∈ range 62;  s : ℕ;  hs : s ∈ range 62
    --> ⊢ ((P0 p q + P1 p q) * (P0 r s + P1 r s) - P0 p s * P0 q r - P1 p s * P1 q r) * ∫ (y : Space) (z : Space), (bf p * bf q) y * (bf r * bf s) z / ‖y - z‖ = ((P0 p q + P1 p q) * (P0 r s + P1 r s) - P0 p s * P0 q r - P1 p s * P1 q r) * eri p q r s
    rw [mem_range] at hr hs
    --> hr : r < 62;  hs : s < 62
    congr 1
    --> ⊢ ∫ (y : Space) (z : Space), (bf p * bf q) y * (bf r * bf s) z / ‖y - z‖ = eri p q r s
    simp only [Pi.mul_apply,bf]
    --> ⊢ ∫ (y : Space) (z : Space), gto (bs p 0) !₂[bs p 1, bs p 2, bs p 3] 0 y * gto (bs q 0) !₂[bs q 1, bs q 2, bs q 3] 0 y * (gto (bs r 0) !₂[bs r 1, bs r 2, bs r 3] 0 z * gto (bs s 0) !₂[bs s 1, bs s 2, bs s 3] 0 z) / ‖y - z‖ = eri p q r s
    rw [gto_repulsion (z hp hq) (z hr hs)]
    simp [hermiteSum,hermiteCoulomb_zero,eri,ex,pe,pc,productCentre,mul_assoc]
end
end

-- Module Main
def Main.Facts : Prop :=
  ((∑ «j» ∈ Finset.range (16 : ℕ), ((Numerics.«kk» «j») * (Numerics.«nn» «j»))) ≤ (20.7133 : ℝ)) ∧
  True
theorem Facts.A (h : _root_.Facts) : A.Facts :=
  ⟨h.1, trivial⟩
theorem Facts.B (h : _root_.Facts) : B.Facts :=
  ⟨h.2.1, h.2.2.1, h.2.2.2.1, trivial⟩
theorem Facts.C (h : _root_.Facts) : C.Facts :=
  ⟨h.2.2.2.2.1, h.2.2.2.2.2.1, h.2.2.2.2.2.2.1, h.2.2.2.2.2.2.2.1, trivial⟩
theorem Facts.Main (h : _root_.Facts) : Main.Facts :=
  ⟨h.2.2.2.2.2.2.2.2.1, trivial⟩
section
open QM Numerics Finset

theorem main : Facts → Claim (0) ∧ ¬Claim (81.1037) := by
  intro H
  --> H : Facts
  suffices h:quantity∈Set.Icc 0 81.1036 from ⟨h.1,fun c=>by unfold Claim at c;/-> h : quantity ∈ Set.Icc 0 81.1036;  c : 81.1037 ≤ quantity  ⊢ False -/ linarith [h.2]⟩
  apply (regular_molecule _ _ _).groundValue_mem
  --> ⊢ ∀ᶠ (ψ : Config 19 → ℝ) in nearGround (molecule 19 10 nuclei), mean (pairSum fun r => 1 / r) ψ ∈ Set.Icc 0 81.1036
  filter_upwards [nearGround_state (upp H.C)] with u ⟨s,e⟩
  --> u : Config 19 → ℝ;  s : (molecule 19 10 nuclei).IsState u
  --> e : (molecule 19 10 nuclei).energy u < nuclearRepulsion nuclei - 83.443
  --> ⊢ mean (pairSum fun r => 1 / r) u ∈ Set.Icc 0 81.1036
  refine ⟨integral_nonneg fun x=>by unfold pairSum;positivity,?_⟩
  --> ⊢ mean (pairSum fun r => 1 / r) u ≤ 81.1036
  have t:Test u:=⟨s.1,s.2.1⟩
  have h (j) (hj:j∈range 16):=H.A.1 j (by simpa using hj)
  --> h : ∀ j ∈ range 16, 0 < cc j ∧ 0 < aa j ∧ 0 < zz j ∧ 0 ≤ pp j ∧ 0 ≤ ss j ∧ 0 ≤ kk j ∧ 0 ≤ ZZ j
  have f (k):=filling_squares (up:=10) k (by norm_num) s.2.2.1 t wV (fun j hj=>rap j (h j hj).2.1 (h j hj).2.2.1) (fun j hj=>(h j hj).2.2.2.2.2.1) (oneb H.A H.B)
  --> f : ∀ (k : ℕ), (↑(spinCount 19 10 k) * -6.48 - ∑ a ∈ range 16, kk a * ∫ (y : Space), ff a y ^ 2) * ∫ (x : Config 19), u x ^ 2 ≤ ∑ i with spin 10 i = k, ((∫ (x : Config 19), gradSqOf i u x) / 2 + ∫ (x : Config 19), VV (x i) * u x ^ 2)
  have b:=add_spins (f 0) (f 1)
  --> b : ((↑(spinCount 19 10 0) * -6.48 - ∑ a ∈ range 16, kk a * ∫ (y : Space), ff a y ^ 2) * ∫ (x : Config 19), u x ^ 2) + (↑(spinCount 19 10 1) * -6.48 - ∑ a ∈ range 16, kk a * ∫ (y : Space), ff a y ^ 2) * ∫ (x : Config 19), u x ^ 2 ≤ ∑ i, ((∫ (x : Config 19), gradSqOf i u x) / 2 + ∫ (x : Config 19), VV (x i) * u x ^ 2)
  have k:_≤(20.7133:ℝ):=(sum_le_sum fun j hj=>mul_le_mul_of_nonneg_left (nor j (h j hj).2.1 (h j hj).2.2.1) (h j hj).2.2.2.2.2.1).trans H.Main.1
  --> k : ∑ i ∈ range 16, kk i * ∫ (x : Space), ff i x ^ 2 ≤ 20.7133
  rw [s.2.2.2,show spinCount 19 10 0=10 from rfl,show spinCount 19 10 1=9 from rfl,sum_add_distrib] at b
  --> b : (↑10 * -6.48 - …) * 1 + (↑9 * -6.48 - …) * 1 ≤ ∑ x, (∫ (x_1 : Config 19), gradSqOf x u x_1) / 2 + ∑ x, ∫ (x_1 : Config 19), VV (x_1 x) * u x_1 ^ 2
  rw [energy_eq (regular_molecule _ _ _).weight t.trial] at e
  --> e : ∑ i, (∫ (x : Config 19), gradSqOf i u x) / (2 * (molecule 19 10 nuclei).mass i) + ∫ (x : Fin 19 → Space), (molecule 19 10 nuclei).potential x * u x ^ 2 < nuclearRepulsion nuclei - 83.443
  have p (x):(molecule 19 10 nuclei).potential x*u x^2=pairSum (fun r=>1/r) x*u x^2+(∑ i,VV (x i)*u x^2)+nuclearRepulsion nuclei*u x^2 := by
    simp only [molecule,coulomb,pairSum,←sum_mul,←nuc,sum_sub_distrib,sum_neg_distrib];/-> ⊢ (∑ x_1, ∑ j < x_1, 1 / ‖x x_1 - x j‖ - ∑ x_1, (List.map (fun n => n.1 / ‖x x_1 - n.2‖) nuclei).sum + nuclearRepulsion nuclei) * u x ^ 2 = (∑ x_1, ∑ j < x_1, 1 / ‖x x_1 - x j‖) * u x ^ 2 + (-∑ x_1, (List.map (fun n => n.1 / ‖x x_1 - n.2‖) nuclei).sum) * u x ^ 2 + nuclearRepulsion nuclei * u x ^ 2 -/ ring
  have i:Integrable fun x=>pairSum (fun r=>1/r) x*u x^2 := by unfold pairSum;/-> ⊢ Integrable (fun x => (∑ i, ∑ j < i, (fun r => 1 / r) ‖x i - x j‖) * u x ^ 2) volume -/ fun_prop
  have j (i):Integrable fun x:Config 19=>VV (x i)*u x^2 := by unfold VV;/-> ⊢ Integrable (fun x => (-∑ j ∈ range 7, ZZ j / ‖x i - cen j‖) * u x ^ 2) volume -/ fun_prop
  have l:=integrable_finsetSum univ fun i _=>j i
  --> l : Integrable (fun a => ∑ i, VV (a i) * u a ^ 2) volume
  simp only [p,show ∀i,(molecule 19 10 nuclei).mass i=1 from fun _=>rfl,mul_one] at e
  --> e : ∑ x, (∫ (x_1 : Config 19), gradSqOf x u x_1) / 2 + ∫ (x : Fin 19 → Space), pairSum (fun r => 1 / r) x * u x ^ 2 + ∑ i, VV (x i) * u x ^ 2 + nuclearRepulsion nuclei * u x ^ 2 < nuclearRepulsion nuclei - 83.443
  rw [integral_add (by exact i.add l) (by fun_prop),integral_add i l,integral_finsetSum _ fun i _=>j i,integral_const_mul,s.2.2.2] at e
  --> e : … + (((∫ (a : Fin 19 → Space), pairSum (fun r => 1 / r) a * u a ^ 2) + ∑ i, ∫ (a : Config 19), VV (a i) * u a ^ 2) + nuclearRepulsion nuclei * 1) < nuclearRepulsion nuclei - 83.443
  unfold mean;push_cast at b;/-> b : (10 * -6.48 - …) * 1 + (9 * -6.48 - …) * 1 ≤ …  ⊢ ∫ (x : Fin 19 → Space), pairSum (fun r => 1 / r) x * u x ^ 2 ≤ 81.1036 -/ linarith
end
```
